# The shift of B₂NH₂⁺ in a plasma: bounds proved in Lean

## Problem

I want rigorous lower and upper bounds on the change in the ground-state energy of the ion B₂NH₂⁺ (SMILES [B+]=NB) in a distorted geometry when it is put in a plasma, in hartree. Between every two charges, 1/r becomes exp(−μr)/r, as in Debye's theory, with μ = 0.041 per bohr. The change is the energy with this screening minus that without it. Otherwise the Hamiltonian is the nonrelativistic Coulomb one, with fixed point nuclei, and the energy includes their repulsion. The Lean file below gives their positions in bohr.

## Result

The exact value is between -11.206527 and 2.4395001.

## The claim in Lean 4

```lean
import Mathlib

open MeasureTheory

abbrev Space := EuclideanSpace ℝ (Fin 3)

/-- `N` quantum particles: their masses, their potential energy, and a condition on their wave function. -/
structure Particles (N : ℕ) where
  mass : Fin N → ℝ
  potential : (Fin N → Space) → ℝ
  Allowed : ((Fin N → Space) → ℝ) → Prop

def Particles.IsState {N : ℕ} (S : Particles N) (ψ : (Fin N → Space) → ℝ) : Prop :=
  ContDiff ℝ (⊤ : ℕ∞) ψ ∧ HasCompactSupport ψ ∧ S.Allowed ψ ∧ ∫ x, ψ x ^ 2 = 1

noncomputable def kinetic {N : ℕ} (mass : Fin N → ℝ) (ψ : (Fin N → Space) → ℝ)
    (x : Fin N → Space) : ℝ :=
  ∑ i, ∑ k, fderiv ℝ ψ x (Pi.single i (EuclideanSpace.single k 1)) ^ 2 / (2 * mass i)

noncomputable def Particles.energy {N : ℕ} (S : Particles N) (ψ : (Fin N → Space) → ℝ) : ℝ :=
  ∫ x, (kinetic S.mass ψ x + S.potential x * ψ x ^ 2)

noncomputable def Particles.groundEnergy {N : ℕ} (S : Particles N) : ℝ :=
  sInf (S.energy '' {ψ | S.IsState ψ})

/-- The Pauli principle for electrons, of which the first `up` have spin up and the rest spin down. -/
def Pauli {N : ℕ} (up : ℕ) (ψ : (Fin N → Space) → ℝ) : Prop :=
  ∀ i j : Fin N, i ≠ j → (i.val < up ↔ j.val < up) → ∀ x, ψ (x ∘ Equiv.swap i j) = -ψ x

/-- The Coulomb energy of electrons at `x`, among nuclei given as (charge, position). -/
noncomputable def coulomb {N : ℕ} (nuclei : List (ℝ × Space)) (x : Fin N → Space) : ℝ :=
  ∑ i, ((∑ j ∈ Finset.Iio i, 1 / ‖x i - x j‖) - (nuclei.map fun n => n.1 / ‖x i - n.2‖).sum)

/-- The Coulomb repulsion of the nuclei, with each pair counted once. -/
noncomputable def nuclearRepulsion : List (ℝ × Space) → ℝ
  | [] => 0
  | n :: rest => (rest.map fun m => n.1 * m.1 / ‖n.2 - m.2‖).sum + nuclearRepulsion rest

/-- `N` electrons, `up` of them with spin up, among fixed nuclei. -/
noncomputable def molecule (N up : ℕ) (nuclei : List (ℝ × Space)) : Particles N where
  mass _ := 1
  potential x := coulomb nuclei x + nuclearRepulsion nuclei
  Allowed := Pauli up

/-- The same particles, with a further condition on their wave function. -/
def Particles.restrict {N : ℕ} (S : Particles N) (P : ((Fin N → Space) → ℝ) → Prop) : Particles N :=
  { S with Allowed := fun ψ => S.Allowed ψ ∧ P ψ }

/-- The same particles, with `V` added to their potential energy. -/
def Particles.perturb {N : ℕ} (S : Particles N) (V : (Fin N → Space) → ℝ) : Particles N :=
  { S with potential := fun x => S.potential x + V x }

/-- The energy levels, by the min-max principle. They are counted from 0, with multiplicity. -/
noncomputable def Particles.level {N : ℕ} (S : Particles N) (k : ℕ) : ℝ :=
  sInf {E | ∃ ψ : Fin (k + 1) → (Fin N → Space) → ℝ, ∀ c : Fin (k + 1) → ℝ, ∑ a, c a ^ 2 = 1 →
    S.IsState (∑ a, c a • ψ a) ∧ S.energy (∑ a, c a • ψ a) ≤ E}

noncomputable def mean {N : ℕ} (f ψ : (Fin N → Space) → ℝ) : ℝ :=
  ∫ x, f x * ψ x ^ 2

/-- The value of `A` in the ground state, or its least value if there are several: the lower limit of
`A ψ` as the energy of `ψ` tends to the lowest. -/
noncomputable def Particles.groundValue {N : ℕ} (S : Particles N) (A : ((Fin N → Space) → ℝ) → ℝ) : ℝ :=
  sSup {a | ∃ ε > 0, ∀ ψ, S.IsState ψ → S.energy ψ ≤ S.groundEnergy + ε → a ≤ A ψ}

/-- The repulsion of the nuclei, if two unit charges a distance `r` apart have the energy `v r`. -/
noncomputable def screenedRepulsion (v : ℝ → ℝ) : List (ℝ × Space) → ℝ
  | [] => 0
  | n :: rest => (rest.map fun m => n.1 * m.1 * v ‖n.2 - m.2‖).sum + screenedRepulsion v rest

/-- `molecule`, with `v r` in place of every `1 / r`. -/
noncomputable def screened (v : ℝ → ℝ) (N up : ℕ) (nuclei : List (ℝ × Space)) : Particles N where
  mass _ := 1
  potential x := screenedRepulsion v nuclei +
    ∑ i, ((∑ j ∈ Finset.Iio i, v ‖x i - x j‖) - (nuclei.map fun n => n.1 * v ‖x i - n.2‖).sum)
  Allowed := Pauli up

noncomputable def nuclei : List (ℝ × Space) :=
  [(5, !₂[-0.005, -0.093, -3.184]), (7, !₂[-0.005, 0.108, -0.535]), (5, !₂[0.074, -0.074, 2.57]),
   (1, !₂[-0.164, -1.862, 3.509]), (1, !₂[-0.142, 1.94, 3.308])]

noncomputable def quantity : ℝ :=
  (screened (fun r => Real.exp (-0.041 * r) / r) 18 9 nuclei).groundEnergy -
    (molecule 18 9 nuclei).groundEnergy

def Claim (bound : ℝ) : Prop :=
  bound ≤ quantity
```

## Numerical facts

These assertions were checked in ball arithmetic. The proof assumes them, as the proposition `Facts` about exact real numbers, with their definitions in the namespace `Numerics`. A body of `...` stands for an array in the certificate.

```python
assert 35*((1-exp(-0.041*sqrt(7.057602)))/sqrt(7.057602))+25*((1-exp(-0.041*sqrt(33.115118)))/sqrt(33.115118))+35*((1-exp(-0.041*sqrt(9.68039)))/sqrt(9.68039))+5*((1-exp(-0.041*sqrt(47.950891)))/sqrt(47.950891))+7*((1-exp(-0.041*sqrt(20.260117)))/sqrt(20.260117))+5*((1-exp(-0.041*sqrt(4.135309)))/sqrt(4.135309))+5*((1-exp(-0.041*sqrt(46.297922)))/sqrt(46.297922))+7*((1-exp(-0.041*sqrt(18.143642)))/sqrt(18.143642))+5*((1-exp(-0.041*sqrt(4.647496)))/sqrt(4.647496))+1*((1-exp(-0.041*sqrt(14.496089)))/sqrt(14.496089)) <= 4.933527
```

## Proof

Comments that start with `-->` or `/->` are Lean's own output: what is new in the first goal and its hypotheses before the next tactic, apart from very long entries. In them, … is a subterm that hasn't changed since that goal or hypothesis was last shown.

```lean
noncomputable section
open Real
section
variable {ι : Type} [Fintype ι]
def Q (K : ι → ι → ℝ) (q : ι → ℝ) := ∑ i, ∑ j, q i*q j*K i j
lemma ps (K : ι → ι → ℝ) (s : ∀ i j, K i j=K j i) : (Matrix.of K).PosSemidef ↔ ∀ q, 0≤Q K q := by
  have h : (Matrix.of K).IsHermitian := by ext i j; /-> i j : ι  ⊢ (Matrix.of K).conjTranspose i j = Matrix.of K i j -/ simp [s i j]
  have e (q : ι → ℝ) : dotProduct (star q) ((Matrix.of K).mulVec q)=Q K q := by
    simp [Q,dotProduct,Matrix.mulVec,Finset.mul_sum,mul_comm,mul_left_comm,mul_assoc]
  simp only [Matrix.posSemidef_iff_dotProduct_mulVec,h,e,true_and]
lemma pe (K : ι → ι → ℝ) (s : ∀ i j, K i j=K j i) (h : ∀ q, 0≤Q K q) (a q : ι → ℝ) :
    0≤Q (fun i j => exp (K i j+a i+a j)) q := by
  have p (n : ℕ) : ∀ q, 0≤Q (fun i j => K i j^n) q := by
    induction n with
    --> ⊢ ∀ (q : ι → ℝ), 0 ≤ Q (fun i j => K i j ^ 0) q
    | zero => intro q; simp [Q,← Finset.sum_mul_sum,mul_self_nonneg]
    | succ n ih =>
      --> ih : ∀ (q : ι → ℝ), 0 ≤ Q (fun i j => K i j ^ n) q
      --> ⊢ ∀ (q : ι → ℝ), 0 ≤ Q (fun i j => K i j ^ (n + 1)) q
      apply (ps _ (fun i j => by rw [s i j])).1
      --> ⊢ (Matrix.of fun i j => K i j ^ (n + 1)).PosSemidef
      exact ((ps (fun i j => K i j^n) (fun i j => by rw [s i j])).2 ih).hadamard ((ps K s).2 h)
  let w := fun i => q i*exp (a i)
  have H := hasSum_sum (s:=Finset.univ) fun i _ => hasSum_sum (s:=Finset.univ) fun j _ =>
    (NormedSpace.expSeries_div_hasSum_exp (K i j)).mul_left (w i*w j)
  --> H : HasSum (fun b => ∑ i, ∑ i_1, w i * w i_1 * (K i i_1 ^ b / ↑b.factorial)) (∑ i, ∑ i_1, w i * w i_1 * NormedSpace.exp (K i i_1))
  refine (H.nonneg fun n => ?_).trans_eq ?_
  --> n : ℕ  ⊢ 0 ≤ ∑ i, ∑ i_1, w i * w i_1 * (K i i_1 ^ n / ↑n.factorial)
  · simp only [← mul_div_assoc,← Finset.sum_div]
    --> ⊢ 0 ≤ (∑ i, ∑ i_1, w i * w i_1 * K i i_1 ^ n) / ↑n.factorial
    exact div_nonneg (p n w) (by positivity)
  --> ⊢ ∑ i, ∑ i_1, w i * w i_1 * NormedSpace.exp (K i i_1) = Q (fun i j => rexp (K i j + a i + a j)) q
  · simp only [Q,w,← exp_eq_exp_ℝ,exp_add]
    --> ⊢ ∑ x, ∑ x_1, q x * rexp (a x) * (q x_1 * rexp (a x_1)) * rexp (K x x_1) = ∑ x, ∑ x_1, q x * q x_1 * (rexp (K x x_1) * rexp (a x) * rexp (a x_1))
    congr! 2; /-> x✝¹ : ι;  a✝¹ : x✝¹ ∈ Finset.univ;  x✝ : ι;  a✝ : x✝ ∈ Finset.univ  ⊢ q x✝¹ * rexp (a x✝¹) * (q x✝ * rexp (a x✝)) * rexp (K x✝¹ x✝) = q x✝¹ * q x✝ * (rexp (K x✝¹ x✝) * rexp (a x✝¹) * rexp (a x✝)) -/ ring
lemma qi (m : Measure ℝ) (K : ι → ι → ℝ → ℝ) (h : ∀ i j, Integrable (K i j) m) (q)
    (p : ∀ᵐ t ∂m, 0≤Q (fun i j => K i j t) q) : 0≤Q (fun i j => ∫ t, K i j t ∂m) q := by
  refine (integral_nonneg_of_ae p).trans_eq ?_
  --> ⊢ ∫ (x : ℝ), Q (fun i j => K i j x) q ∂m = Q (fun i j => ∫ (t : ℝ), K i j t ∂m) q
  unfold Q
  --> ⊢ ∫ (x : ℝ), ∑ i, ∑ j, q i * q j * (fun i j => K i j x) i j ∂m = ∑ i, ∑ j, q i * q j * (fun i j => ∫ (t : ℝ), K i j t ∂m) i j
  rw [integral_finset_sum _ fun i _ => integrable_finset_sum _ fun j _ => (h i j).const_mul _]
  --> ⊢ ∑ i, ∫ (a : ℝ), ∑ i_1, q i * q i_1 * K i i_1 a ∂m = …
  congr! 1 with i
  --> i : ι;  a✝ : i ∈ Finset.univ
  --> ⊢ ∫ (a : ℝ), ∑ i_1, q i * q i_1 * K i i_1 a ∂m = ∑ j, q i * q j * (fun i j => ∫ (t : ℝ), K i j t ∂m) i j
  rw [integral_finset_sum _ fun j _ => (h i j).const_mul _]
  --> ⊢ ∑ i_1, ∫ (a : ℝ), q i * q i_1 * K i i_1 a ∂m = ∑ j, q i * q j * (fun i j => ∫ (t : ℝ), K i j t ∂m) i j
  simp only [integral_const_mul]
lemma ga (x : ι → Space) (q) : 0≤Q (fun i j => exp (-‖x i-x j‖^2)) q := by
  have h := pe (fun i j => inner ℝ (x i) (x j)*2) (fun i j => by rw [real_inner_comm]) (fun w => by
    --> w : ι → ℝ  ⊢ 0 ≤ Q (fun i j => inner ℝ (x i) (x j) * 2) w
    have h := real_inner_self_nonneg (x:=∑ i, w i • x i)
    --> h : 0 ≤ inner ℝ (∑ i, w i • x i) (∑ i, w i • x i)
    rw [sum_inner] at h
    --> h : 0 ≤ ∑ i, inner ℝ (w i • x i) (∑ i, w i • x i)
    simp only [real_inner_smul_left] at h
    --> h : 0 ≤ ∑ x_1, w x_1 * inner ℝ (x x_1) (∑ i, w i • x i)
    simp only [inner_sum,real_inner_smul_right,Finset.mul_sum,← mul_assoc] at h
    --> h : 0 ≤ ∑ x_1, ∑ x_2, w x_1 * w x_2 * inner ℝ (x x_1) (x x_2)
    simp only [Q,← mul_assoc,← Finset.sum_mul]
    --> ⊢ 0 ≤ (∑ i, ∑ i_1, w i * w i_1 * inner ℝ (x i) (x i_1)) * 2
    linarith) (fun i => -‖x i‖^2) q
  --> h : 0 ≤ Q (fun i j => rexp (inner ℝ (x i) (x j) * 2 + -‖x i‖ ^ 2 + -‖x j‖ ^ 2)) q
  refine h.trans_eq ?_
  --> ⊢ Q (fun i j => rexp (inner ℝ (x i) (x j) * 2 + -‖x i‖ ^ 2 + -‖x j‖ ^ 2)) q = …
  congr 1; ext i j; rw [norm_sub_sq_real]; congr 1; /-> i j : ι  ⊢ inner ℝ (x i) (x j) * 2 + -‖x i‖ ^ 2 + -‖x j‖ ^ 2 = -(‖x i‖ ^ 2 - 2 * inner ℝ (x i) (x j) + ‖x j‖ ^ 2) -/ ring
def F (r t : ℝ) := (1-exp (-(r*t)^2))/t^2
lemma fn (r t) : 0≤F r t := div_nonneg (by simp [sq_nonneg]) (sq_nonneg _)
lemma fi (r) : Integrable (F r) := by
  refine (integrable_inv_one_add_sq.const_mul (r^2+1)).mono' (Measurable.aestronglyMeasurable (by unfold F; fun_prop)) (.of_forall fun t => ?_)
  --> t : ℝ  ⊢ ‖F r t‖ ≤ (r ^ 2 + 1) * (1 + t ^ 2)⁻¹
  rw [norm_of_nonneg (fn r t),F]
  --> ⊢ (1 - rexp (-(r * t) ^ 2)) / t ^ 2 ≤ (r ^ 2 + 1) * (1 + t ^ 2)⁻¹
  by_cases h : t=0
  --> h : t = 0
  · simp [h]; /-> ⊢ 0 ≤ r ^ 2 + 1 -/ positivity
  --> h : ¬t = 0
  rw [← div_eq_mul_inv,div_le_div_iff₀ (by positivity) (by positivity)]
  --> ⊢ (1 - rexp (-(r * t) ^ 2)) * (1 + t ^ 2) ≤ (r ^ 2 + 1) * t ^ 2
  nlinarith [add_one_le_exp (-(r*t)^2),mul_nonneg (exp_pos (-(r*t)^2)).le (sq_nonneg t)]
def C := ∫ t in Set.Ioi 0, F 1 t
lemma cp : 0<C := by
  rw [C,setIntegral_pos_iff_support_of_nonneg_ae (.of_forall (fn 1)) (fi 1).integrableOn,Set.inter_eq_right.2]
  --> ⊢ 0 < volume (Set.Ioi 0)
  · simp
  --> ⊢ Set.Ioi 0 ⊆ Function.support (F 1)
  intro t (h : 0<t)
  --> t : ℝ;  h : 0 < t  ⊢ t ∈ Function.support (F 1)
  exact (div_pos (by simp; positivity) (by positivity)).ne'
lemma fv (r : ℝ) (h : 0≤r) : ∫ t in Set.Ioi 0, F r t = r*C := by
  rcases h.eq_or_lt with rfl|h
  --> h : 0 ≤ 0  ⊢ ∫ (t : ℝ) in Set.Ioi 0, F 0 t = 0 * C
  · simp [F]
  --> h : 0 < r
  have e (t) : F r t=r^2*F 1 (r*t) := by
    simp only [F,one_mul]; /-> ⊢ (1 - rexp (-(r * t) ^ 2)) / t ^ 2 = r ^ 2 * ((1 - rexp (-(r * t) ^ 2)) / (r * t) ^ 2) -/ field_simp
  simp only [e,integral_const_mul]
  --> ⊢ r ^ 2 * ∫ (a : ℝ) in Set.Ioi 0, F 1 (r * a) = r * C
  rw [integral_comp_mul_left_Ioi (F 1) 0 h]
  --> ⊢ r ^ 2 * r⁻¹ • ∫ (x : ℝ) in Set.Ioi (r * 0), F 1 x = r * C
  simp [C]; /-> ⊢ r ^ 2 * (r⁻¹ * ∫ (x : ℝ) in Set.Ioi 0, F 1 x) = r * ∫ (x : ℝ) in Set.Ioi 0, F 1 x -/ field_simp
lemma cn (x : ι → Space) (q : ι → ℝ) (z : ∑ i, q i=0) : Q (fun i j => ‖x i-x j‖) q≤0 := by
  have h := qi (volume.restrict (Set.Ioi 0)) (fun i j t => -F ‖x i-x j‖ t) (fun i j => (fi _).neg.integrableOn) q (.of_forall fun t => by
    --> t : ℝ  ⊢ 0 ≤ Q (fun i j => -F ‖x i - x j‖ t) q
    have h := ga (fun i => t • x i) q
    --> h : 0 ≤ Q (fun i j => rexp (-‖t • x i - t • x j‖ ^ 2)) q
    simp only [Q,← smul_sub,norm_smul,mul_pow,norm_eq_abs,sq_abs,mul_comm (t^2)] at h
    --> h : 0 ≤ ∑ x_1, ∑ x_2, q x_1 * q x_2 * rexp (-(‖x x_1 - x x_2‖ ^ 2 * t ^ 2))
    simp only [Q,F,← neg_div,neg_sub,← mul_div_assoc,← Finset.sum_div]
    --> ⊢ 0 ≤ (∑ i, ∑ i_1, q i * q i_1 * (rexp (-(‖x i - x i_1‖ * t) ^ 2) - 1)) / t ^ 2
    apply div_nonneg _ (sq_nonneg t)
    --> ⊢ 0 ≤ ∑ i, ∑ i_1, q i * q i_1 * (rexp (-(‖x i - x i_1‖ * t) ^ 2) - 1)
    simpa [mul_sub,← Finset.sum_mul_sum,z,mul_pow] using h)
  --> h : 0 ≤ Q (fun i j => ∫ (t : ℝ) in Set.Ioi 0, -F ‖x i - x j‖ t ∂volume) q
  simp only [Q,integral_neg,fv _ (norm_nonneg _),mul_neg,Finset.sum_neg_distrib,← mul_assoc,← Finset.sum_mul] at h ⊢
  --> h : 0 ≤ -((∑ i, ∑ i_1, q i * q i_1 * ‖x i - x i_1‖) * C)
  --> ⊢ ∑ x_1, ∑ x_2, q x_1 * q x_2 * ‖x x_1 - x x_2‖ ≤ 0
  nlinarith [cp]
lemma la (x : ι → Space) (q) : 0≤Q (fun i j => exp (-‖x i-x j‖)) q := by
  have h := pe (fun i j => ‖x i‖+‖x j‖-‖x i-x j‖) (fun i j => by rw [norm_sub_rev,add_comm]) (fun w => by
    --> w : ι → ℝ  ⊢ 0 ≤ Q (fun i j => ‖x i‖ + ‖x j‖ - ‖x i - x j‖) w
    have h := cn (fun o : Option ι => o.elim 0 x) (fun o => o.elim (-∑ i,w i) w) (by simp [Fintype.sum_option])
    --> h : (Q (fun i j => ‖i.elim 0 x - j.elim 0 x‖) fun o => o.elim (-∑ i, w i) w) ≤ 0
    simp [Q,Fintype.sum_option,mul_add,mul_sub,Finset.sum_add_distrib] at h ⊢
    --> h : ∑ i, ∑ i_1, w i * w i_1 * ‖x i - x i_1‖ ≤ ∑ x_1, (∑ i, w i) * w x_1 * ‖x x_1‖ + ∑ i, (w i * ∑ i, w i) * ‖x i‖
    --> ⊢ ∑ x_1, ∑ x_2, w x_1 * w x_2 * ‖x x_1 - x x_2‖ ≤ ∑ x_1, ∑ x_2, w x_1 * w x_2 * ‖x x_1‖ + ∑ x_1, ∑ x_2, w x_1 * w x_2 * ‖x x_2‖
    simp only [Finset.sum_mul,Finset.mul_sum] at h
    --> h : … ≤ ∑ x_1, ∑ i, w i * w x_1 * ‖x x_1‖ + ∑ x_1, ∑ i, w x_1 * w i * ‖x x_1‖
    have e := Finset.sum_comm (s:=Finset.univ) (t:=Finset.univ) (f:=fun i j => w i*w j*‖x j‖)
    --> e : ∑ x_1, ∑ y, w x_1 * w y * ‖x y‖ = ∑ y, ∑ x_1, w x_1 * w y * ‖x y‖
    linarith) (fun i => -‖x i‖) q
  --> h : 0 ≤ Q (fun i j => rexp (‖x i‖ + ‖x j‖ - ‖x i - x j‖ + -‖x i‖ + -‖x j‖)) q
  refine h.trans_eq ?_
  --> ⊢ Q (fun i j => rexp (‖x i‖ + ‖x j‖ - ‖x i - x j‖ + -‖x i‖ + -‖x j‖)) q = Q (fun i j => rexp (-‖x i - x j‖)) q
  congr 1; ext i j; congr 1; /-> i j : ι  ⊢ ‖x i‖ + ‖x j‖ - ‖x i - x j‖ + -‖x i‖ + -‖x j‖ = -‖x i - x j‖ -/ ring
def G (x y : Space) := ∫ t in (0:ℝ)..0.041, exp (t * -‖x-y‖)
lemma gp (x : ι → Space) (q) : 0≤Q (fun i j => G (x i) (x j)) q := by
  simp only [G,intervalIntegral.integral_of_le (show (0:ℝ)≤0.041 by norm_num)]
  --> ⊢ 0 ≤ Q (fun i j => ∫ (t : ℝ) in Set.Ioc 0 41e-3, rexp (t * -‖x i - x j‖) ∂volume) q
  refine qi _ _ (fun i j => Continuous.integrableOn_Ioc (by fun_prop)) q ?_
  --> ⊢ ∀ᵐ (t : ℝ) ∂volume.restrict (Set.Ioc 0 41e-3), 0 ≤ Q (fun i j => rexp (t * -‖x i - x j‖)) q
  filter_upwards [ae_restrict_mem measurableSet_Ioc] with t h
  --> t : ℝ;  h : t ∈ Set.Ioc 0 41e-3
  simpa [← smul_sub,norm_smul,abs_of_pos h.1] using la (fun i => t • x i) q
end
lemma gs (x y) : G x y=G y x := by simp only [G,norm_sub_rev]
lemma gd (x) : G x x=0.041 := by simp [G]
lemma gn (x y) : 0≤G x y := intervalIntegral.integral_nonneg (by norm_num) fun _ _ => (exp_pos _).le
lemma gv {x y} (h : x≠y) : G x y=(1-exp (-0.041*‖x-y‖))/‖x-y‖ := by
  rw [G,intervalIntegral.integral_comp_mul_right exp (by simpa [sub_eq_zero] using h),integral_exp]
  --> ⊢ (-‖x - y‖)⁻¹ • (rexp (41e-3 * -‖x - y‖) - rexp (0 * -‖x - y‖)) = (1 - rexp (-41e-3 * ‖x - y‖)) / ‖x - y‖
  simp; /-> ⊢ -(‖x - y‖⁻¹ * (rexp (-(41e-3 * ‖x - y‖)) - 1)) = (1 - rexp (-(41e-3 * ‖x - y‖))) / ‖x - y‖ -/ ring
lemma gl (x y) : G x y≤0.041 := by
  by_cases h : x=y
  --> h : x = y
  · rw [h,gd]
  --> h : ¬x = y
  rw [gv h,div_le_iff₀ (by simpa [sub_eq_zero] using h)]
  --> ⊢ 1 - rexp (-41e-3 * ‖x - y‖) ≤ 41e-3 * ‖x - y‖
  linarith [add_one_le_exp (-0.041*‖x-y‖)]
def v (r : ℝ) := exp (-0.041*r)/r
def nu (a : Fin 5) : ℝ × Space := nuclei.get a
lemma nl : nuclei=[nu 0,nu 1,nu 2,nu 3,nu 4] := rfl
lemma zz : (nu 0).1=5 ∧ (nu 1).1=7 ∧ (nu 2).1=5 ∧ (nu 3).1=1 ∧ (nu 4).1=1 := ⟨rfl,rfl,rfl,rfl,rfl⟩
lemma vg {x y} (h : x≠y) : v ‖x-y‖=1/‖x-y‖-G x y := by rw [gv h,v]; /-> ⊢ rexp (-41e-3 * ‖x - y‖) / ‖x - y‖ = 1 / ‖x - y‖ - (1 - rexp (-41e-3 * ‖x - y‖)) / ‖x - y‖ -/ ring
def NN := nuclearRepulsion nuclei-screenedRepulsion v nuclei
lemma nb (h : Facts) : NN≤4.933527 := by
  unfold Facts at h
  norm_num [NN,nuclei,nuclearRepulsion,screenedRepulsion,v,EuclideanSpace.norm_eq,Fin.sum_univ_succ,Matrix.cons_val_two,-sqrt_div,-sqrt_div'] at h ⊢
  first | linear_combination h | (ring_nf at h ⊢; linarith)
lemma nq : ∑ a, ∑ b, (nu a).1*(nu b).1*G (nu a).2 (nu b).2=101*0.041+2*NN := by
  have d : (nuclei.map fun n => n.2 2).Nodup := by simp [nuclei]; /-> ⊢ (¬3.184 = 0.535 ∧ ¬-3.184 = 2.57 ∧ ¬-3.184 = 3.509 ∧ ¬-3.184 = 3.308) ∧ (¬-0.535 = 2.57 ∧ ¬-0.535 = 3.509 ∧ ¬-0.535 = 3.308) ∧ (¬2.57 = 3.509 ∧ ¬2.57 = 3.308) ∧ ¬3.509 = 3.308 -/ norm_num
  have e (a b : Fin 5) (h : a≠b) := vg (x:=(nu a).2) (y:=(nu b).2) fun k =>
    h ((List.nodup_ofFn (f:=fun a => (nu a).2 2)).1 d (by simp only [k]))
  --> e : ∀ (a b : Fin 5), a ≠ b → v ‖(nu a).2 - (nu b).2‖ = 1 / ‖(nu a).2 - (nu b).2‖ - G (nu a).2 (nu b).2
  rw [NN,nl]
  --> ⊢ … = 101 * 41e-3 + 2 * (nuclearRepulsion [nu 0, nu 1, nu 2, nu 3, nu 4] - screenedRepulsion v [nu 0, nu 1, nu 2, nu 3, nu 4])
  simp (disch:=decide) only [nuclearRepulsion,screenedRepulsion,List.map,List.sum_cons,List.sum_nil,e,Fin.sum_univ_five,zz,gd]
  simp only [gs]; ring
lemma tri (x : Fin 18 → Space) : ∑ i, ∑ j, G (x i) (x j)=18*0.041+2*∑ i, ∑ j ∈ Finset.Iio i, G (x i) (x j) := by
  have e (i j) : G (x i) (x j)=(if i=j then 0.041 else 0)+(if j < i then G (x i) (x j) else 0)+(if i<j then G (x j) (x i) else 0) := by
    have := gs (x i) (x j); have := gd (x i); /-> this✝ : G (x i) (x j) = G (x j) (x i);  this : G (x i) (x i) = 41e-3 -/ grind
  rw [Finset.sum_congr rfl fun i _ => Finset.sum_congr rfl fun j _ => e i j]
  --> ⊢ ∑ i, ∑ j, (((if i = j then 41e-3 else 0) + if j < i then G (x i) (x j) else 0) + if i < j then G (x j) (x i) else 0) = …
  simp only [Finset.sum_add_distrib]
  --> ⊢ (((∑ x, ∑ x_1, if x = x_1 then 41e-3 else 0) + ∑ x_1, ∑ x_2, if x_2 < x_1 then G (x x_1) (x x_2) else 0) + ∑ x_1, ∑ x_2, if x_1 < x_2 then G (x x_2) (x x_1) else 0) = …
  rw [Finset.sum_comm (f:=fun i j => if i<j then G (x j) (x i) else 0)]
  --> ⊢ (… + ∑ y, ∑ x_1, if x_1 < y then G (x y) (x x_1) else 0) = …
  simp only [Finset.sum_ite_eq]
  --> ⊢ (((∑ x, if x ∈ Finset.univ then 41e-3 else 0) + …) + ∑ x_1, ∑ x_2, if x_2 < x_1 then G (x x_1) (x x_2) else 0) = …
  simp [← Finset.sum_filter,Finset.filter_gt_eq_Iio]; /-> ⊢ 18 * 41e-3 + ∑ x_1, ∑ x_2 < x_1, G (x x_1) (x x_2) + ∑ x_1, ∑ x_2 < x_1, G (x x_1) (x x_2) = 18 * 41e-3 + 2 * ∑ x_1, ∑ x_2 < x_1, G (x x_1) (x x_2) -/ ring
def A := screened v 18 9 nuclei
def B := molecule 18 9 nuclei
lemma av (f : (Fin 18 → Space) →ₗ[ℝ] Space) (h : Function.Surjective f) (p) : ∀ᵐ x, f x≠p :=
  (ae_comp_linearMap_mem_iff f volume volume h (measurableSet_singleton p).compl).2 (by simp [ae_iff])
lemma pw (f : Facts) : ∀ᵐ x, A.potential x-B.potential x ∈ Set.Icc (-11.206527) 2.4395 := by
  have a : ∀ᵐ x : Fin 18 → Space, ∀ i a, x i≠(nu a).2 :=
    ae_all_iff.2 fun i => ae_all_iff.2 fun a => av (.proj i) (fun y => ⟨fun _ => y,rfl⟩) _
  have b : ∀ᵐ x : Fin 18 → Space, ∀ i j, j < i → x i≠x j := by
    simp only [ae_all_iff]; intro i j h
    --> i j : Fin 18;  h : j < i  ⊢ ∀ᵐ (a : Fin 18 → Space), a i ≠ a j
    exact (av ((LinearMap.proj i : (Fin 18 → Space) →ₗ[ℝ] Space)-LinearMap.proj j) (fun y => ⟨Pi.single i y,by simp [h.ne]⟩) 0).mono fun x k => by first | exact sub_ne_zero.1 k | exact fun _ => sub_ne_zero.1 k
  filter_upwards [a,b] with x a b
  --> x : Fin 18 → Space;  a : ∀ (i : Fin 18) (a : Fin 5), x i ≠ (nu a).2
  --> b : ∀ (i j : Fin 18), j < i → x i ≠ x j
  have e (i) := Finset.sum_congr (s₁:=Finset.Iio i) rfl fun j h => vg (b i j (Finset.mem_Iio.1 h))
  --> e : ∀ (i : Fin 18), ∑ j < i, v ‖x i - x j‖ = ∑ j < i, (1 / ‖x i - x j‖ - G (x i) (x j))
  have s (g : ℝ × Space → ℝ) : (nuclei.map g).sum=∑ a,g (nu a) := by simp [nl,Fin.sum_univ_five,add_assoc]
  have w : A.potential x-B.potential x= -NN-(∑ i, ∑ j ∈ Finset.Iio i,G (x i) (x j))+∑ i,∑ a,(nu a).1*G (x i) (nu a).2 := by
    simp only [A,B,screened,molecule,coulomb,NN,e,s,vg (a _ _),mul_sub,mul_one_div,Finset.sum_sub_distrib]; /-> ⊢ screenedRepulsion v nuclei + (∑ x_1, ∑ x_2 < x_1, 1 / ‖x x_1 - x x_2‖ - ∑ x_1, ∑ x_2 < x_1, G (x x_1) (x x_2) - (∑ x_1, ∑ x_2, (nu x_2).1 / ‖x x_1 - (nu x_2).2‖ - ∑ x_1, ∑ x_2, (nu x_2).1 * G (x x_1) (nu x_2).2)) - (∑ x_1, ∑ j < x_1, 1 / ‖x x_1 - x j‖ - ∑ x_1, ∑ a, (nu a).1 / ‖x x_1 - (nu a).2‖ + nuclearRepulsion nuclei) = -(nuclearRepulsion nuclei - screenedRepulsion v nuclei) - ∑ i, ∑ j < i, G (x i) (x j) + … -/ ring
  rw [w]; constructor
  --> ⊢ -11.206527 ≤ -NN - ∑ i, ∑ j < i, G (x i) (x j) + ∑ i, ∑ a, (nu a).1 * G (x i) (nu a).2
  · have p : 0≤∑ i,∑ a,(nu a).1*G (x i) (nu a).2 := Finset.sum_nonneg fun i _ => Finset.sum_nonneg fun a _ => mul_nonneg (by fin_cases a <;> simp [zz]) (gn _ _)
    have q := Finset.sum_le_sum (s:=Finset.univ) fun i _ => Finset.sum_le_sum (s:=Finset.Iio i) fun j _ => gl (x i) (x j)
    --> q : ∑ i, ∑ i_1 < i, G (x i) (x i_1) ≤ ∑ i, ∑ i < i, 41e-3
    have r : ∑ i : Fin 18,∑ j ∈ Finset.Iio i,(0.041:ℝ)=6.273 := by
      simp only [Finset.sum_const,Fin.card_Iio]; /-> ⊢ ∑ x, ↑x • 41e-3 = 6.273 -/ norm_num [Fin.sum_univ_succ]
    linarith [nb f]
  --> ⊢ -NN - ∑ i, ∑ j < i, G (x i) (x j) + ∑ i, ∑ a, (nu a).1 * G (x i) (nu a).2 ≤ 2.4395
  · have h := gp (Sum.elim x fun a => (nu a).2) (Sum.elim (fun _ => -1) fun a => (nu a).1)
    --> h : 0 ≤ Q (fun i j => G (Sum.elim x (fun a => (nu a).2) i) (Sum.elim x (fun a => (nu a).2) j)) (Sum.elim (fun x => -1) fun a => (nu a).1)
    simp only [Q,Fintype.sum_sum_type,Sum.elim_inl,Sum.elim_inr,Finset.sum_add_distrib,nq,neg_mul,mul_neg,one_mul,mul_one,neg_neg,Finset.sum_neg_distrib,tri,gs (nu _).2 (x _)] at h
    --> h : 0 ≤ -(-(18 * 41e-3 + 2 * ∑ i, ∑ j < i, G (x i) (x j)) + ∑ x_1, ∑ x_2, (nu x_1).1 * G (x x_2) (nu x_1).2) + (-∑ x_1, ∑ x_2, (nu x_2).1 * G (x x_1) (nu x_2).2 + (101 * 41e-3 + 2 * NN))
    rw [Finset.sum_comm (f:=fun a i => (nu a).1*G (x i) (nu a).2)] at h
    --> h : 0 ≤ -(… + ∑ y, ∑ x_1, (nu x_1).1 * G (x y) (nu x_1).2) + …
    linarith
lemma en (S T : Particles 18) (ms : S.mass=T.mass) (l u : ℝ) (hu : 0≤u) (m : Measurable fun x => S.potential x-T.potential x)
    (h : ∀ᵐ x, S.potential x-T.potential x ∈ Set.Icc l u) (p : (Fin 18 → Space) → ℝ) (n : ∫ x,p x^2=1) : S.energy p≤T.energy p+u := by
  have i : Integrable fun x => p x^2 := .of_integral_ne_zero (by simp [n])
  have j := i.bdd_mul m.aestronglyMeasurable (h.mono fun x h => abs_le_max_abs_abs h.1 h.2)
  --> j : Integrable (fun x => (S.potential x - T.potential x) * p x ^ 2) volume
  have e : S.energy p=∫ x,(kinetic T.mass p x+T.potential x*p x^2)+(S.potential x-T.potential x)*p x^2 := by
    rw [Particles.energy,ms]; congr 1; ext x; /-> x : Fin 18 → Space  ⊢ kinetic T.mass p x + S.potential x * p x ^ 2 = … -/ ring
  rw [e,Particles.energy]
  --> ⊢ ∫ (x : Fin 18 → Space), kinetic T.mass p x + T.potential x * p x ^ 2 + (S.potential x - T.potential x) * p x ^ 2 ≤ (∫ (x : Fin 18 → Space), kinetic T.mass p x + T.potential x * p x ^ 2) + u
  by_cases k : Integrable fun x => kinetic T.mass p x+T.potential x*p x^2
  --> k : Integrable (fun x => kinetic T.mass p x + T.potential x * p x ^ 2) volume
  · rw [integral_add k j]
    --> ⊢ (∫ (a : Fin 18 → Space), kinetic T.mass p a + T.potential a * p a ^ 2) + ∫ (a : Fin 18 → Space), (S.potential a - T.potential a) * p a ^ 2 ≤ …
    have := integral_mono_ae j (i.const_mul u) (h.mono fun x h => mul_le_mul_of_nonneg_right h.2 (sq_nonneg _))
    --> this : ∫ (x : Fin 18 → Space), (S.potential x - T.potential x) * p x ^ 2 ≤ ∫ (x : Fin 18 → Space), u * p x ^ 2
    rw [integral_const_mul,n] at this; /-> this : ∫ (x : Fin 18 → Space), (S.potential x - T.potential x) * p x ^ 2 ≤ u * 1 -/ linarith
  --> k : ¬Integrable (fun x => kinetic T.mass p x + T.potential x * p x ^ 2) volume
  · rw [integral_undef k,integral_undef fun z => k ((integrable_add_iff_integrable_left' j).1 z)]; /-> ⊢ 0 ≤ 0 + u -/ linarith
lemma inff {α} (s : Set α) (f g : α → ℝ) (u w : ℝ) (hu : 0≤u) (a : ∀ x∈s,f x≤g x+u) (b : ∀ x∈s,g x≤f x+w) : sInf (f '' s)≤ sInf (g '' s)+u := by
  have t (f g : α → ℝ) (u) (a : ∀ x∈s,f x≤g x+u) : BddBelow (f '' s) → BddBelow (g '' s) := by
    rintro ⟨c,h⟩; use c-u; rintro _ ⟨x,k,rfl⟩; /-> c : ℝ;  h : c ∈ lowerBounds (f '' s);  x : α;  k : x ∈ s  ⊢ c - u ≤ g x -/ linarith [h ⟨x,k,rfl⟩,a x k]
  rcases s.eq_empty_or_nonempty with rfl|n
  --> a : ∀ x ∈ ∅, f x ≤ g x + u;  b : ∀ x ∈ ∅, g x ≤ f x + w
  --> t : ∀ (f g : α → ℝ) (u : ℝ), (∀ x ∈ ∅, f x ≤ g x + u) → BddBelow (f '' ∅) → BddBelow (g '' ∅)
  --> ⊢ sInf (f '' ∅) ≤ sInf (g '' ∅) + u
  · simpa
  --> n : s.Nonempty
  by_cases h : BddBelow (f '' s)
  --> h : BddBelow (f '' s)
  · rw [← sub_le_iff_le_add]; apply le_csInf (n.image g)
    --> ⊢ ∀ b ∈ g '' s, sInf (f '' s) - u ≤ b
    rintro _ ⟨x,k,rfl⟩; /-> x : α;  k : x ∈ s  ⊢ sInf (f '' s) - u ≤ g x -/ linarith [csInf_le h ⟨x,k,rfl⟩,a x k]
  --> h : ¬BddBelow (f '' s)
  · rw [Real.sInf_of_not_bddBelow h,Real.sInf_of_not_bddBelow (mt (t g f w b) h)]; linarith
theorem main : Facts → Claim (-11.206527) ∧ ¬Claim (2.4395001) := by
  intro f
  --> f : Facts
  have m : Measurable A.potential := by
    simp only [A,screened,nl,List.map,List.sum_cons,List.sum_nil,v]; fun_prop
  have n : Measurable B.potential := by
    simp only [B,molecule,coulomb,nl,List.map,List.sum_cons,List.sum_nil]; /-> ⊢ Measurable fun x => ∑ i, (∑ j < i, 1 / ‖x i - x j‖ - ((nu 0).1 / ‖x i - (nu 0).2‖ + ((nu 1).1 / ‖x i - (nu 1).2‖ + ((nu 2).1 / ‖x i - (nu 2).2‖ + ((nu 3).1 / ‖x i - (nu 3).2‖ + ((nu 4).1 / ‖x i - (nu 4).2‖ + 0)))))) + nuclearRepulsion [nu 0, nu 1, nu 2, nu 3, nu 4] -/ fun_prop
  have a (p) (h : A.IsState p) := en A B rfl _ _ (by norm_num) (m.sub n) (pw f) p h.2.2.2
  --> a : ∀ (p : (Fin 18 → Space) → ℝ), A.IsState p → A.energy p ≤ B.energy p + 2.4395
  have b (p) (h : A.IsState p) := en B A rfl (-3) (-(-11.206527)) (by norm_num) (n.sub m) ((pw f).mono fun x h => ⟨by linarith [h.2],by linarith [h.1]⟩) p h.2.2.2
  --> b : ∀ (p : (Fin 18 → Space) → ℝ), A.IsState p → B.energy p ≤ A.energy p + - -11.206527
  have c : A.groundEnergy≤B.groundEnergy+2.4395 := inff {p | A.IsState p} _ _ _ _ (by norm_num) a b
  have d : B.groundEnergy≤A.groundEnergy+ -(-11.206527) := inff {p | A.IsState p} _ _ _ _ (by norm_num) b a
  have e : quantity=A.groundEnergy-B.groundEnergy := rfl
  unfold Claim; /-> ⊢ -11.206527 ≤ quantity ∧ ¬2.4395001 ≤ quantity -/ constructor <;> linarith
end
```
